# Ionisation energy of SiN¹³⁺: bounds proved in Lean

## Problem

I want rigorous lower and upper bounds on the ionisation energy of SiN¹³⁺ with its nuclei 1.1 bohr apart, in hartree. That is the ground-state energy with 7 electrons minus that with 8, at the same positions of the nuclei. The Hamiltonian is the nonrelativistic Coulomb one, with fixed point nuclei, and each energy includes their repulsion. The Lean file below gives their positions in bohr. Each energy is the infimum over states of every spin.

## Result

The exact value is between 0.0 and 96.468751.

## The claim in Lean 4

```lean
import Mathlib

open MeasureTheory

abbrev Space := EuclideanSpace ℝ (Fin 3)

/-- `N` quantum particles: their masses, their potential energy, and a condition on their wave function. -/
structure Particles (N : ℕ) where
  mass : Fin N → ℝ
  potential : (Fin N → Space) → ℝ
  Allowed : ((Fin N → Space) → ℝ) → Prop

def Particles.IsState {N : ℕ} (S : Particles N) (ψ : (Fin N → Space) → ℝ) : Prop :=
  ContDiff ℝ (⊤ : ℕ∞) ψ ∧ HasCompactSupport ψ ∧ S.Allowed ψ ∧ ∫ x, ψ x ^ 2 = 1

noncomputable def kinetic {N : ℕ} (mass : Fin N → ℝ) (ψ : (Fin N → Space) → ℝ)
    (x : Fin N → Space) : ℝ :=
  ∑ i, ∑ k, fderiv ℝ ψ x (Pi.single i (EuclideanSpace.single k 1)) ^ 2 / (2 * mass i)

noncomputable def Particles.energy {N : ℕ} (S : Particles N) (ψ : (Fin N → Space) → ℝ) : ℝ :=
  ∫ x, (kinetic S.mass ψ x + S.potential x * ψ x ^ 2)

noncomputable def Particles.groundEnergy {N : ℕ} (S : Particles N) : ℝ :=
  sInf (S.energy '' {ψ | S.IsState ψ})

/-- The Pauli principle for electrons, of which the first `up` have spin up and the rest spin down. -/
def Pauli {N : ℕ} (up : ℕ) (ψ : (Fin N → Space) → ℝ) : Prop :=
  ∀ i j : Fin N, i ≠ j → (i.val < up ↔ j.val < up) → ∀ x, ψ (x ∘ Equiv.swap i j) = -ψ x

/-- The Coulomb energy of electrons at `x`, among nuclei given as (charge, position). -/
noncomputable def coulomb {N : ℕ} (nuclei : List (ℝ × Space)) (x : Fin N → Space) : ℝ :=
  ∑ i, ((∑ j ∈ Finset.Iio i, 1 / ‖x i - x j‖) - (nuclei.map fun n => n.1 / ‖x i - n.2‖).sum)

/-- The Coulomb repulsion of the nuclei, with each pair counted once. -/
noncomputable def nuclearRepulsion : List (ℝ × Space) → ℝ
  | [] => 0
  | n :: rest => (rest.map fun m => n.1 * m.1 / ‖n.2 - m.2‖).sum + nuclearRepulsion rest

/-- `N` electrons, `up` of them with spin up, among fixed nuclei. -/
noncomputable def molecule (N up : ℕ) (nuclei : List (ℝ × Space)) : Particles N where
  mass _ := 1
  potential x := coulomb nuclei x + nuclearRepulsion nuclei
  Allowed := Pauli up

/-- The same particles, with a further condition on their wave function. -/
def Particles.restrict {N : ℕ} (S : Particles N) (P : ((Fin N → Space) → ℝ) → Prop) : Particles N :=
  { S with Allowed := fun ψ => S.Allowed ψ ∧ P ψ }

/-- The same particles, with `V` added to their potential energy. -/
def Particles.perturb {N : ℕ} (S : Particles N) (V : (Fin N → Space) → ℝ) : Particles N :=
  { S with potential := fun x => S.potential x + V x }

/-- The energy levels, by the min-max principle. They are counted from 0, with multiplicity. -/
noncomputable def Particles.level {N : ℕ} (S : Particles N) (k : ℕ) : ℝ :=
  sInf {E | ∃ ψ : Fin (k + 1) → (Fin N → Space) → ℝ, ∀ c : Fin (k + 1) → ℝ, ∑ a, c a ^ 2 = 1 →
    S.IsState (∑ a, c a • ψ a) ∧ S.energy (∑ a, c a • ψ a) ≤ E}

noncomputable def mean {N : ℕ} (f ψ : (Fin N → Space) → ℝ) : ℝ :=
  ∫ x, f x * ψ x ^ 2

/-- The value of `A` in the ground state, or its least value if there are several: the lower limit of
`A ψ` as the energy of `ψ` tends to the lowest. -/
noncomputable def Particles.groundValue {N : ℕ} (S : Particles N) (A : ((Fin N → Space) → ℝ) → ℝ) : ℝ :=
  sSup {a | ∃ ε > 0, ∀ ψ, S.IsState ψ → S.energy ψ ≤ S.groundEnergy + ε → a ≤ A ψ}

noncomputable def nuclei : List (ℝ × Space) :=
  [(14, !₂[0, 0, -0.367]), (7, !₂[0, 0, 0.733])]

noncomputable def quantity : ℝ :=
  (molecule 7 4 nuclei).groundEnergy
    - (molecule 8 4 nuclei).groundEnergy

def Claim (bound : ℝ) : Prop :=
  bound ≤ quantity
```

No numerical facts are assumed, so `Facts` below is just `True`.

## Proof

Comments that start with `-->` or `/->` are Lean's own output: what is new in the first goal and its hypotheses before the next tactic, apart from very long entries. In them, … is a subterm that hasn't changed since that goal or hypothesis was last shown.

```lean
-- Left out here: 1162 repetitive declarations (Config, unit, unitOf, …, cB).
section
open QM Finset
noncomputable section
def vv (y : Space) : ℝ := 2/3*(-21/‖y-cA‖)+1/3*(-21/‖y-cB‖)
@[fun_prop] lemma wv : Weight vv := by unfold vv; fun_prop
lemma r7 : Regular S7 := regular_molecule _ _ _
lemma r8 : Regular S8 := regular_molecule _ _ _
lemma pot (x : Config 8) : S8.potential x = S7.potential (fun i => x i.castSucc) + vv (x 7) + ∑ i : Fin 7, 1/‖x 7-x i.castSucc‖ := by
  simp only [molecule, coulomb]
  --> ⊢ ∑ i, (∑ j < i, 1 / ‖x i - x j‖ - (List.map (fun n => n.1 / ‖x i - n.2‖) nuclei).sum) + nuclearRepulsion nuclei = ∑ x_1, (∑ x_2 < x_1, 1 / ‖x x_1.castSucc - x x_2.castSucc‖ - (List.map (fun n => n.1 / ‖x x_1.castSucc - n.2‖) nuclei).sum) + nuclearRepulsion nuclei + vv (x 7) + ∑ i, 1 / ‖x 7 - x i.castSucc‖
  rw [Fin.sum_univ_castSucc]
  --> ⊢ ∑ i, (∑ j < i.castSucc, 1 / ‖x i.castSucc - x j‖ - (List.map (fun n => n.1 / ‖x i.castSucc - n.2‖) nuclei).sum) + (∑ j < Fin.last 7, 1 / ‖x (Fin.last 7) - x j‖ - (List.map (fun n => n.1 / ‖x (Fin.last 7) - n.2‖) nuclei).sum) + nuclearRepulsion nuclei = …
  simp only [Fin.sum_Iio_castSucc, Fin.Iio_last_eq_map, sum_map]
  --> ⊢ ∑ x_1, (∑ i < x_1, 1 / ‖x x_1.castSucc - x i.castSucc‖ - …) + (∑ x_1, 1 / ‖x (Fin.last 7) - x (Fin.castSuccEmb x_1)‖ - (List.map (fun n => n.1 / ‖x (Fin.last 7) - n.2‖) nuclei).sum) + nuclearRepulsion nuclei = ∑ x_1, (∑ i < x_1, 1 / ‖x x_1.castSucc - x i.castSucc‖ - (List.map (fun n => n.1 / ‖x x_1.castSucc - n.2‖) nuclei).sum) + nuclearRepulsion nuclei + vv (x 7) + ∑ i, 1 / ‖x 7 - x i.castSucc‖
  simp [nuclei,vv,cA,cB]
  ring
lemma en {N} {u : Config N → ℝ} (h : Test u) : (molecule N 4 nuclei).energy u = ∑ i, (∫ x, gradSqOf i u x)/2 + ∫ x, (molecule N 4 nuclei).potential x*u x^2 := by
  rw [energy_eq (regular_molecule _ _ _).weight h.trial]; simp [molecule]
lemma oneb {u : Config 8 → ℝ} (h : Test u) (p : Pauli 4 u) : -96.46875*(∫ x,u x^2) ≤ (∫ x,gradSqOf 7 u x)/2+∫ x,vv (x 7)*u x^2 := by
  have z : (0:ℝ)<21 := by norm_num
  have sh : hydrogenShells 1 = {(0,0,0)} := by ext ⟨l,m,j⟩; simp [hydrogenShells]; omega
  have m : (0,0,0) ∈ hydrogenShells 1 := by simp [sh]
  have t := trial_hydrogenState z m
  --> t : Trial (hydrogenState 21 (0, 0, 0))
  have n (c : Space) : ∫ y, hydrogenState 21 (0,0,0) (y-c)^2 = 1 := by
    rw [integral_sub_right_eq_self (fun y => hydrogenState 21 (0,0,0) y^2)]
    --> ⊢ ∫ (x : Space), hydrogenState 21 (0, 0, 0) x ^ 2 ∂volume = 1
    simpa [sq] using hydrogenState_orthonormal z m m
  have k := filling_squares (t:=univ) (w:=![110.25,55.125]) (e:= -55.125) (f:=fun a y => hydrogenState 21 (0,0,0) (y-![cA,cB] a)) 1 (by norm_num) p h wv (fun a _ => by apply Trial.rapid; fun_prop) (by intro a _; fin_cases a <;> norm_num) (by
    --> ⊢ ∀ (u : Space → ℝ), Test u → -55.125 * ∫ (y : Space), u y ^ 2 ≤ form₁ vv u u + ∑ a, ![110.25, 55.125] a * (∫ (y : Space), hydrogenState 21 (0, 0, 0) (y - ![cA, cB] a) * u y) ^ 2
    intro f hf
    --> f : Space → ℝ;  hf : Test f
    --> ⊢ -55.125 * ∫ (y : Space), f y ^ 2 ≤ form₁ vv f f + ∑ a, ![110.25, 55.125] a * (∫ (y : Space), … * f y) ^ 2
    have a := hydrogen_shells z cA 1 hf
    --> a : (bohrLevel 21 1 * ∫ (x : Space), f x ^ 2) - ∑ q ∈ hydrogenShells 1, (bohrLevel 21 1 - bohrLevel 21 (q.2.2 + q.1)) * (∫ (x : Space), hydrogenState 21 q (x - cA) * f x) ^ 2 ≤ form₁ (fun x => -21 / ‖x - cA‖) f f
    have b := hydrogen_shells z cB 1 hf
    --> b : (bohrLevel 21 1 * ∫ (x : Space), f x ^ 2) - ∑ q ∈ hydrogenShells 1, (bohrLevel 21 1 - bohrLevel 21 (q.2.2 + q.1)) * (∫ (x : Space), hydrogenState 21 q (x - cB) * f x) ^ 2 ≤ form₁ (fun x => -21 / ‖x - cB‖) f f
    rw [form₁_self (by fun_prop) hf.trial] at a b ⊢
    --> a : … ≤ (∫ (x : Space), gradSq f x) / 2 + ∫ (x : Space), -21 / ‖x - cA‖ * f x ^ 2
    --> b : … ≤ (∫ (x : Space), gradSq f x) / 2 + ∫ (x : Space), -21 / ‖x - cB‖ * f x ^ 2
    --> ⊢ -55.125 * ∫ (y : Space), f y ^ 2 ≤ ((∫ (x : Space), gradSq f x) / 2 + ∫ (x : Space), vv x * f x ^ 2) + …
    simp only [vv,add_mul,mul_assoc]
    --> ⊢ -55.125 * ∫ (y : Space), f y ^ 2 ≤ ((∫ (x : Space), gradSq f x) / 2 + ∫ (x : Space), 2 / 3 * (-21 / ‖x - cA‖ * f x ^ 2) + 1 / 3 * (-21 / ‖x - cB‖ * f x ^ 2)) + …
    rw [integral_add (by fun_prop) (by fun_prop),integral_const_mul,integral_const_mul]
    --> ⊢ -55.125 * ∫ (y : Space), f y ^ 2 ≤ (∫ (x : Space), gradSq f x) / 2 + ((2 / 3 * ∫ (a : Space), -21 / ‖a - cA‖ * f a ^ 2) + 1 / 3 * ∫ (a : Space), -21 / ‖a - cB‖ * f a ^ 2) + …
    norm_num [sh,bohrLevel] at a b ⊢
    --> a : -(441 / 8 * ∫ (x : Space), f x ^ 2) ≤ ((∫ (x : Space), gradSq f x) / 2 + …) + 1323 / 8 * (∫ (x : Space), hydrogenState 21 (0, 0, 0) (x - cA) * f x) ^ 2
    --> b : -(441 / 8 * ∫ (x : Space), f x ^ 2) ≤ ((∫ (x : Space), gradSq f x) / 2 + …) + 1323 / 8 * (∫ (x : Space), hydrogenState 21 (0, 0, 0) (x - cB) * f x) ^ 2
    --> ⊢ -(441 / 8 * ∫ (y : Space), f y ^ 2) ≤ … + (441 / 4 * (∫ (y : Space), hydrogenState 21 (0, 0, 0) (y - cA) * f y) ^ 2 + 441 / 8 * (∫ (y : Space), hydrogenState 21 (0, 0, 0) (y - cB) * f y) ^ 2)
    linarith)
  --> k : (↑(spinCount 8 4 1) * -55.125 - ∑ a, ![110.25, 55.125] a * ∫ (y : Space), hydrogenState 21 (0, 0, 0) (y - ![cA, cB] a) ^ 2) * ∫ (x : Config 8), u x ^ 2 ≤ ∑ i with spin 4 i = 1, ((∫ (x : Config 8), gradSqOf i u x) / 2 + ∫ (x : Config 8), vv (x i) * u x ^ 2)
  rw [sum_eq_card_nsmul (s:=univ.filter fun i : Fin 8 => spin 4 i=1) (b:=(∫ x,gradSqOf 7 u x)/2+∫ x,vv (x 7)*u x^2), show (univ.filter fun i : Fin 8 => spin 4 i=1).card=4 by decide] at k
  --> k : … ≤ 4 • ((∫ (x : Config 8), gradSqOf 7 u x) / 2 + ∫ (x : Config 8), vv (x 7) * u x ^ 2)
  · simp only [n] at k
    --> k : (↑(spinCount 8 4 1) * -55.125 - ∑ x, ![110.25, 55.125] x * 1) * ∫ (x : Config 8), u x ^ 2 ≤ …
    norm_num [spinCount] at k
    --> k : -(3087 / 8 * ∫ (x : Config 8), u x ^ 2) ≤ 4 * ((∫ (x : Config 8), gradSqOf 7 u x) / 2) + 4 * …
    linarith
  --> ⊢ ∀ a ∈ {i | spin 4 i = 1}, (∫ (x : Config 8), gradSqOf a u x) / 2 + ∫ (x : Config 8), vv (x a) * u x ^ 2 = …
  · intro i hi
    --> i : Fin 8;  hi : i ∈ {i | spin 4 i = 1}
    --> ⊢ (∫ (x : Config 8), gradSqOf i u x) / 2 + ∫ (x : Config 8), vv (x i) * u x ^ 2 = …
    have e := Exchanges.of_pauli p (i:=7) (j:=i) (by revert i; /-> ⊢ ∀ i ∈ {i | spin 4 i = 1}, ↑7 < 4 ↔ ↑i < 4 -/ decide)
    --> e : Exchanges (Equiv.swap 7 i) u
    rw [← e.gradSqOf_eq 7, ← e.mean_eq (fun x => vv (x 7))]
    --> ⊢ … = (∫ (x : Config 8), gradSqOf ((Equiv.swap 7 i) 7) u x) / 2 + ∫ (x : Fin 8 → Space), vv ((x ∘ ⇑(Equiv.swap 7 i)) 7) * u x ^ 2
    simp
lemma upper : S7.groundEnergy-96.46875 ≤ S8.groundEnergy := by
  rw [r8.le_groundEnergy_iff]
  --> ⊢ AtLeast S8 (S7.groundEnergy - 96.46875)
  intro u h p
  --> u : (Fin 8 → Space) → ℝ;  h : Test u;  p : S8.Allowed u
  --> ⊢ (S7.groundEnergy - 96.46875) * ∫ (x : Fin 8 → Space), u x ^ 2 ≤ S8.energy u
  have I := Fin.castSucc_injective 7
  --> I : Function.Injective Fin.castSucc
  let s := Slice.several _ I
  have a := (s.lifts_sq h.rapid).const_mul S7.groundEnergy
  --> a : s.Lifts u (fun u => S7.groundEnergy * ∫ (y : Config 7), u y ^ 2) (S7.groundEnergy * ∫ (x : Config (7 + 1)), u x ^ 2)
  have b := (Slice.Lifts.sum univ (fun i _ => (lifts_gradSqOf h I i (w:=fun _ => 1) (by fun_prop)).div_const 2)).add (s.lifts_mean h.rapid r7.weight)
  --> b : (Slice.several Fin.castSucc I).Lifts u (fun u => ∑ a, (∫ (y : Config 7), 1 * gradSqOf a u y) / 2 + ∫ (y : Config 7), S7.potential y * u y ^ 2) (∑ a, (∫ (x : Config 8), 1 * gradSqOf a.castSucc u x) / 2 + ∫ (x : Config (7 + 1)), S7.potential (s.get x) * u x ^ 2)
  have c := a.le b (fun x => by
    --> x : Config (7 + 1)
    --> ⊢ S7.groundEnergy * ∫ (y : Config 7), (fun y => u (s.put x y)) y ^ 2 ≤ ∑ a, (∫ (y : Config 7), 1 * gradSqOf a (fun y => u (s.put x y)) y) / 2 + ∫ (y : Config 7), S7.potential y * (fun y => u (s.put x y)) y ^ 2
    have := r7.le_groundEnergy_iff.1 le_rfl _ (s.test h x) (Slice.several_pauli I (up':=4) p x (fun _ _ h => h))
    --> this : S7.groundEnergy * ∫ (x_1 : Fin 7 → Space), u (s.put x x_1) ^ 2 ≤ S7.energy fun y => u (s.put x y)
    rw [en (s.test h x)] at this
    --> this : … ≤ ∑ i, (∫ (x_1 : Config 7), gradSqOf i (fun y => u (s.put x y)) x_1) / 2 + ∫ (x_1 : Fin 7 → Space), (molecule 7 4 nuclei).potential x_1 * u (s.put x x_1) ^ 2
    simpa only [one_mul] using this)
  --> c : S7.groundEnergy * ∫ (x : Config (7 + 1)), u x ^ 2 ≤ ∑ a, (∫ (x : Config 8), 1 * gradSqOf a.castSucc u x) / 2 + ∫ (x : Config (7 + 1)), S7.potential (s.get x) * u x ^ 2
  have w := r8.weight
  --> w : Weight S8.potential
  have g (x) : s.get x = fun i => x i.castSucc := rfl
  simp only [one_mul,g] at c
  --> c : … ≤ ∑ x, (∫ (x_1 : Config 8), gradSqOf x.castSucc u x_1) / 2 + ∫ (x : Config (7 + 1)), (S7.potential fun i => x i.castSucc) * u x ^ 2
  have w1 : Weight fun x : Config 8 => vv (x 7) := by unfold vv; /-> ⊢ Weight fun x => 2 / 3 * (-21 / ‖x 7 - cA‖) + 1 / 3 * (-21 / ‖x 7 - cB‖) -/ fun_prop
  have i1 : Integrable fun x => vv (x 7)*u x^2 := by unfold vv; /-> ⊢ Integrable (fun x => (2 / 3 * (-21 / ‖x 7 - cA‖) + 1 / 3 * (-21 / ‖x 7 - cB‖)) * u x ^ 2) volume -/ fun_prop
  have i2 : Integrable fun x : Config 8 => S7.potential (fun i => x i.castSucc)*u x^2 := by
    simp only [molecule,coulomb,nuclei,List.map,List.sum_cons,List.sum_nil]; /-> ⊢ Integrable (fun x => (∑ x_1, (∑ x_2 < x_1, 1 / ‖x x_1.castSucc - x x_2.castSucc‖ - (14 / ‖x x_1.castSucc - !₂[0, 0, -0.367]‖ + (7 / ‖x x_1.castSucc - !₂[0, 0, 0.733]‖ + 0))) + nuclearRepulsion [(14, !₂[0, 0, -0.367]), (7, !₂[0, 0, 0.733])]) * u x ^ 2) volume -/ fun_prop
  have d := integral_mono (i2.add i1) (g:=fun x => S8.potential x*u x^2) (by fun_prop) (fun x => by
    --> x : Fin 8 → Space
    --> ⊢ ((fun x => (S7.potential fun i => x i.castSucc) * u x ^ 2) + fun x => vv (x 7) * u x ^ 2) x ≤ (fun x => S8.potential x * u x ^ 2) x
    simp only [Pi.add_apply,pot,add_mul]; apply le_add_of_nonneg_right; /-> ⊢ 0 ≤ (∑ i, 1 / ‖x 7 - x i.castSucc‖) * u x ^ 2 -/ positivity)
  --> d : ∫ (x : Fin 8 → Space), ((fun x => (S7.potential fun i => x i.castSucc) * u x ^ 2) + fun x => vv (x 7) * u x ^ 2) x ≤ ∫ (x : Fin 8 → Space), S8.potential x * u x ^ 2
  rw [integral_add' i2 i1] at d
  --> d : (∫ (a : Config 8), (S7.potential fun i => a i.castSucc) * u a ^ 2) + ∫ (a : Config 8), vv (a 7) * u a ^ 2 ≤ …
  rw [en h,Fin.sum_univ_castSucc,show Fin.last 7=7 from rfl]
  --> ⊢ … ≤ ∑ i, (∫ (x : Config 8), gradSqOf i.castSucc u x) / 2 + (∫ (x : Config 8), gradSqOf 7 u x) / 2 + ∫ (x : Fin 8 → Space), (molecule 8 4 nuclei).potential x * u x ^ 2
  linarith [oneb h p]
def tp (u : Config 7 → ℝ) (f : Space → ℝ) (x : Config 8) := u (fun i => x i.castSucc)*f (x 7)
lemma itp (u f) : ∫ x,tp u f x = (∫ x,u x)*∫ y,f y := by
  rw [mul_comm,← integral_prod_mul]
  refine Eq.trans ?_ ((volume_preserving_piFinSuccAbove (fun _ : Fin 8 => Space) (Fin.last 7)).integral_comp' (fun z => f z.1*u z.2))
  congr 1; ext x
  show _ = f (x 7)*u (fun i => x ((Fin.last 7).succAbove i))
  rw [Fin.succAbove_last,mul_comm]; rfl
lemma ttp {u f} (h : Test u) (k : Test f) : Test (tp u f) := by
  constructor
  · have := h.smooth; have := k.smooth; unfold tp; fun_prop
  · apply HasCompactSupport.intro ((IsCompact.prod h.compact k.compact).image (f:=fun z => (Fin.snoc z.1 z.2 : Config 8)) (by fun_prop))
    intro x hx
    by_contra n
    exact hx ⟨(Fin.init x,x 7),⟨subset_tsupport _ (left_ne_zero_of_mul n),subset_tsupport _ (right_ne_zero_of_mul n)⟩,Fin.snoc_init_self x⟩
lemma dtp {u f} (h : Test u) (k : Test f) (v x) : pd v (tp u f) x = tp (pd (fun i => v i.castSucc) u) f x+tp u (pd (v 7) f) x := …  -- left out, as it's proved elsewhere
lemma ntp (u f) : ∫ x,tp u f x^2 = (∫ x,u x^2)*∫ y,f y^2 := by
  rw [← itp]; /-> ⊢ ∫ (x : Config 8), tp u f x ^ 2 = ∫ (x : Config 8), tp (fun x => u x ^ 2) (fun y => f y ^ 2) x -/ simp only [tp,mul_pow]
lemma etp {u f} (h : Test u) (k : Test f) (n : ∫ x,u x^2=1) (e : ℝ) (b : ∀ x,tp u f x≠0 → ∀ i : Fin 7,1/‖x 7-x i.castSucc‖≤e) : S8.energy (tp u f) ≤ (S7.energy u+7*e)*(∫ y,f y^2)+(∫ y,gradSq f y)/2 := by
  have t := ttp h k
  --> t : Test (tp u f)
  have ne : ∀ i : Fin 7,i.castSucc≠7 := by decide
  have a (i : Fin 7) : gradSqOf i.castSucc (tp u f) = tp (gradSqOf i u) (fun y => f y^2) := by
    have q (k) : (fun j : Fin 7 => unitOf i.castSucc k j.castSucc)=unitOf i k := by funext j; /-> j : Fin 7  ⊢ unitOf i.castSucc k j.castSucc = unitOf i k j -/ simp [unitOf,Pi.single_apply]
    have r (k) : unitOf i.castSucc k 7=0 := by simp [unitOf,ne]
    ext x; simp only [gradSqOf,dtp h k,q,r]; /-> x : Config (7 + 1)  ⊢ ∑ x_1, (tp (pd (unitOf i x_1) u) f x + tp u (pd 0 f) x) ^ 2 = tp (gradSqOf i u) (fun y => f y ^ 2) x -/ simp [tp,pd,gradSqOf,mul_pow,sum_mul]
  have c : gradSqOf 7 (tp u f) = tp (fun x => u x^2) (gradSq f) := by
    have q (k) : (fun j : Fin 7 => unitOf 7 k j.castSucc)=0 := by funext j; /-> j : Fin 7  ⊢ unitOf 7 k j.castSucc = 0 j -/ simp [unitOf,ne]
    ext x; simp only [gradSqOf,dtp h k,q]; /-> x : Config 8  ⊢ ∑ x_1, (tp (pd 0 u) f x + tp u (pd (unitOf 7 x_1 7) f) x) ^ 2 = tp (fun x => u x ^ 2) (gradSq f) x -/ simp [tp,pd,gradSq,unitOf,mul_pow,mul_sum]
  have w := r8.weight
  --> w : Weight S8.potential
  have i2 : Integrable fun x : Config 8 => S7.potential (fun i => x i.castSucc)*tp u f x^2 := by
    generalize tp u f = F at t
    --> F : Config 8 → ℝ;  t : Test F
    --> ⊢ Integrable (fun x => (S7.potential fun i => x i.castSucc) * F x ^ 2) volume
    simp only [molecule,coulomb,nuclei,List.map,List.sum_cons,List.sum_nil]; /-> ⊢ Integrable (fun x => (∑ x_1, (∑ x_2 < x_1, 1 / ‖x x_1.castSucc - x x_2.castSucc‖ - (14 / ‖x x_1.castSucc - !₂[0, 0, -0.367]‖ + (7 / ‖x x_1.castSucc - !₂[0, 0, 0.733]‖ + 0))) + nuclearRepulsion [(14, !₂[0, 0, -0.367]), (7, !₂[0, 0, 0.733])]) * F x ^ 2) volume -/ fun_prop
  have i1 : Integrable fun x => 7*e*tp u f x^2 := by generalize tp u f = F at t; /-> F : Config 8 → ℝ;  t : Test F  ⊢ Integrable (fun x => 7 * e * F x ^ 2) volume -/ fun_prop
  have d := integral_mono (f:=fun x => S8.potential x*tp u f x^2) (by generalize tp u f = F at t; fun_prop) (i2.add i1) (fun x => by
    --> x : Fin 8 → Space
    --> ⊢ (fun x => S8.potential x * tp u f x ^ 2) x ≤ ((fun x => (S7.potential fun i => x i.castSucc) * tp u f x ^ 2) + fun x => 7 * e * tp u f x ^ 2) x
    by_cases z : tp u f x=0
    --> z : tp u f x = 0
    · simp [z]
    --> z : ¬tp u f x = 0
    have := sum_le_card_nsmul univ _ e (fun i _ => b x z i)
    --> this : ∑ i, 1 / ‖x 7 - x i.castSucc‖ ≤ #univ • e
    simp only [card_univ,Fintype.card_fin,nsmul_eq_mul,Nat.cast_ofNat] at this
    --> this : ∑ i, 1 / ‖x 7 - x i.castSucc‖ ≤ 7 * e
    simp only [Pi.add_apply,← add_mul,pot,vv,neg_div]
    --> ⊢ (… + (2 / 3 * -(21 / ‖x 7 - cA‖) + 1 / 3 * -(21 / ‖x 7 - cB‖)) + ∑ i, 1 / ‖x 7 - x i.castSucc‖) * tp u f x ^ 2 ≤ ((S7.potential fun i => x i.castSucc) + 7 * e) * tp u f x ^ 2
    apply mul_le_mul_of_nonneg_right _ (sq_nonneg _)
    --> ⊢ … + ∑ i, 1 / ‖x 7 - x i.castSucc‖ ≤ … + 7 * e
    have q (c) : 0≤21/‖x 7-c‖ := by positivity
    linarith [q cA,q cB])
  --> d : ∫ (x : Fin 8 → Space), S8.potential x * tp u f x ^ 2 ≤ ∫ (x : Fin 8 → Space), ((fun x => (S7.potential fun i => x i.castSucc) * tp u f x ^ 2) + fun x => 7 * e * tp u f x ^ 2) x
  have j : ∫ x : Config 8,S7.potential (fun i => x i.castSucc)*tp u f x^2 = (∫ x,S7.potential x*u x^2)*∫ y,f y^2 := by
    rw [← itp]; /-> ⊢ … = ∫ (x : Config 8), tp (fun x => S7.potential x * u x ^ 2) (fun y => f y ^ 2) x -/ simp only [tp,mul_pow,mul_assoc]
  rw [integral_add' i2 i1,integral_const_mul,ntp,n,j] at d
  --> d : … ≤ ((∫ (x : Fin 7 → Space), S7.potential x * u x ^ 2) * ∫ (y : Space), f y ^ 2) + 7 * e * (1 * ∫ (y : Space), f y ^ 2)
  rw [en t,en h,Fin.sum_univ_castSucc,show Fin.last 7=7 from rfl]
  --> ⊢ ∑ i, (∫ (x : Config 8), gradSqOf i.castSucc (tp u f) x) / 2 + (∫ (x : Config 8), gradSqOf 7 (tp u f) x) / 2 + ∫ (x : Fin 8 → Space), (molecule 8 4 nuclei).potential x * tp u f x ^ 2 ≤ (((∑ i, (∫ (x : Config 7), gradSqOf i u x) / 2 + ∫ (x : Fin 7 → Space), (molecule 7 4 nuclei).potential x * u x ^ 2) + 7 * e) * ∫ (y : Space), f y ^ 2) + (∫ (y : Space), gradSq f y) / 2
  simp only [a,c,itp,n,← sum_div,← sum_mul]
  --> ⊢ ((∑ i, ∫ (x : Config 7), gradSqOf i u x) * ∫ (y : Space), f y ^ 2) / 2 + (1 * ∫ (y : Space), gradSq f y) / 2 + … ≤ ((((∑ i, ∫ (x : Config 7), gradSqOf i u x) / 2 + …) + 7 * e) * ∫ (y : Space), f y ^ 2) + (∫ (y : Space), gradSq f y) / 2
  linarith
def sg (k : Fin 8) : ℤ := if k.val<4 then 0 else if k=7 then 1 else -1
set_option synthInstance.maxSize 2000 in
open Equiv in
lemma comb : ∀ i j k : Fin 8,i≠j → (i.val<4 ↔ j.val<4) → (sg k=0 ∧ sg (swap i j k)=0) ∨
 (sg (swap i j k)= -sg k ∧ ∀ l : Fin 7,swap i j (swap k 7 l.castSucc)=swap (swap i j k) 7 l.castSucc) ∨
 (sg (swap i j k)=sg k ∧ ∃ a b : Fin 7,a≠b ∧ (a.val<4 ↔ b.val<4) ∧ ∀ l : Fin 7,swap i j (swap k 7 l.castSucc)=swap (swap i j k) 7 (swap a b l).castSucc) := by
  intro i j; /-> i j : Fin 8  ⊢ ∀ (k : Fin 8), … -/ fin_cases i <;> fin_cases j <;> decide +kernel
def TT (F : Config 8 → ℝ) (k : Fin 8) := fun x : Config 8 => F (x ∘ Equiv.swap k 7)
lemma pau {u} (p : Pauli 4 u) (f) : Pauli 4 fun x => ∑ k,(sg k:ℝ)*TT (tp u f) k x := by
  intro i j n s x
  --> i j : Fin 8;  n : i ≠ j;  s : ↑i < 4 ↔ ↑j < 4;  x : Fin 8 → Space
  --> ⊢ (fun x => ∑ k, ↑(sg k) * TT (tp u f) k x) (x ∘ ⇑(Equiv.swap i j)) = -(fun x => ∑ k, ↑(sg k) * TT (tp u f) k x) x
  rw [← sum_neg_distrib]
  --> ⊢ (fun x => ∑ k, ↑(sg k) * TT (tp u f) k x) (x ∘ ⇑(Equiv.swap i j)) = ∑ x_1, -(↑(sg x_1) * TT (tp u f) x_1 x)
  apply Fintype.sum_equiv (Equiv.swap i j)
  --> ⊢ ∀ (x_1 : Fin 8), ↑(sg x_1) * TT (tp u f) x_1 (x ∘ ⇑(Equiv.swap i j)) = -(↑(sg ((Equiv.swap i j) x_1)) * TT (tp u f) ((Equiv.swap i j) x_1) x)
  intro k
  --> k : Fin 8
  --> ⊢ ↑(sg k) * TT (tp u f) k (x ∘ ⇑(Equiv.swap i j)) = -(↑(sg ((Equiv.swap i j) k)) * TT (tp u f) ((Equiv.swap i j) k) x)
  rcases comb i j k n s with ⟨a,b⟩|⟨a,b⟩|⟨c,a,b,d,e,g⟩
  --> a : sg k = 0;  b : sg ((Equiv.swap i j) k) = 0
  · simp [a,b]
  --> a : sg ((Equiv.swap i j) k) = -sg k
  --> b : ∀ (l : Fin 7), (Equiv.swap i j) ((Equiv.swap k 7) l.castSucc) = (Equiv.swap ((Equiv.swap i j) k) 7) l.castSucc
  · simp [TT,tp,a,b]
  --> c : sg ((Equiv.swap i j) k) = sg k;  a b : Fin 7;  d : a ≠ b;  e : ↑a < 4 ↔ ↑b < 4
  --> g : ∀ (l : Fin 7), (Equiv.swap i j) ((Equiv.swap k 7) l.castSucc) = (Equiv.swap ((Equiv.swap i j) k) 7) ((Equiv.swap a b) l).castSucc
  · have := p a b d e (fun l => x (Equiv.swap (Equiv.swap i j k) 7 l.castSucc))
    --> this : u ((fun l => x ((Equiv.swap ((Equiv.swap i j) k) 7) l.castSucc)) ∘ ⇑(Equiv.swap a b)) = -u fun l => x ((Equiv.swap ((Equiv.swap i j) k) 7) l.castSucc)
    simp only [Function.comp_def] at this
    --> this : (u fun x_1 => x ((Equiv.swap ((Equiv.swap i j) k) 7) ((Equiv.swap a b) x_1).castSucc)) = …
    simp [TT,tp,c,g,this]
lemma wedge {F} (t : Test F) (p : Pauli 4 fun x => ∑ k,(sg k:ℝ)*TT F k x) (s : ∀ i, i≠7 → ∀ x,F x≠0 → ‖x i‖+1≤‖x 7‖) : S8.groundEnergy*(∫ x,F x^2)≤S8.energy F := by
  have T (k) : Test (TT F k) := ⟨t.smooth.comp (by simp only [Function.comp_def]; fun_prop), t.compact.comp_homeomorph (Homeomorph.piCongrLeft (Y:=fun _ => Space) (Equiv.swap k 7)).symm⟩
  have a (i j) (n : i≠j) : tsupport (TT F i) ⊆ {x | ‖x j‖+1≤‖x i‖} := closure_minimal (fun x h => by
    --> i j : Fin 8;  n : i ≠ j;  x : Config 8;  h : x ∈ Function.support (TT F i)
    --> ⊢ x ∈ {x | ‖x j‖ + 1 ≤ ‖x i‖}
    simpa using s (Equiv.swap i 7 j) (by simp [Equiv.swap_apply_eq_iff,n.symm]) _ h) (isClosed_le (by fun_prop) (by fun_prop))
  have z (i j) (n : i≠j) (x) : x ∉ tsupport (TT F i) ∨ x ∉ tsupport (TT F j) := by
    by_contra! h
    --> h : x ∈ tsupport (TT F i) ∧ x ∈ tsupport (TT F j)  ⊢ False
    have b : ‖x j‖+1≤‖x i‖ := a i j n h.1
    have c : ‖x i‖+1≤‖x j‖ := a j i n.symm h.2
    linarith
  have o (i j) : ∫ x,TT F i x*TT F j x = if i=j then ∫ x,F x^2 else 0 := by
    split_ifs with n
    --> n : i = j  ⊢ ∫ (x : Config 8), TT F i x * TT F j x = ∫ (x : Config 8), F x ^ 2
    · subst n; simp only [← sq]; /-> ⊢ ∫ (x : Config 8), TT F i x ^ 2 = ∫ (x : Config 8), F x ^ 2 -/ exact integral_relabel _ (fun x => F x^2)
    --> n : ¬i = j  ⊢ ∫ (x : Config 8), TT F i x * TT F j x = 0
    · refine integral_eq_zero_of_ae (.of_forall fun x => ?_)
      --> x : Config 8  ⊢ (fun x => TT F i x * TT F j x) x = 0 x
      rcases z i j n x with h|h <;> simp [image_eq_zero_of_notMem_tsupport h]
  have e (i j) : form S8 (TT F i) (TT F j) = if i=j then S8.energy F else 0 := by
    split_ifs with n
    --> n : i = j  ⊢ form S8 (TT F i) (TT F j) = S8.energy F
    · subst n; rw [form_self,en (T i),en t]
      --> ⊢ ∑ i_1, (∫ (x : Config 8), gradSqOf i_1 (TT F i) x) / 2 + ∫ (x : Fin 8 → Space), (molecule 8 4 nuclei).potential x * TT F i x ^ 2 = ∑ i, (∫ (x : Config 8), gradSqOf i F x) / 2 + ∫ (x : Fin 8 → Space), (molecule 8 4 nuclei).potential x * F x ^ 2
      congr 1
      --> ⊢ ∑ i_1, (∫ (x : Config 8), gradSqOf i_1 (TT F i) x) / 2 = ∑ i, (∫ (x : Config 8), gradSqOf i F x) / 2
      · rw [← Equiv.sum_comp (Equiv.swap i 7)]
        --> ⊢ ∑ i_1, (∫ (x : Config 8), gradSqOf ((Equiv.swap i 7) i_1) (TT F i) x) / 2 = …
        refine sum_congr rfl fun k _ => ?_
        --> k : Fin 8;  x✝ : k ∈ univ
        --> ⊢ (∫ (x : Config 8), gradSqOf ((Equiv.swap i 7) k) (TT F i) x) / 2 = (∫ (x : Config 8), gradSqOf k F x) / 2
        rw [← integral_relabel (Equiv.swap i 7) (gradSqOf k F)]
        --> ⊢ … = (∫ (x : Config 8), gradSqOf k F (x ∘ ⇑(Equiv.swap i 7))) / 2
        unfold TT; /-> ⊢ (∫ (x : Config 8), gradSqOf ((Equiv.swap i 7) k) (fun x => F (x ∘ ⇑(Equiv.swap i 7))) x) / 2 = … -/ simp only [gradSqOf,pd_relabel]
      --> ⊢ ∫ (x : Fin 8 → Space), (molecule 8 4 nuclei).potential x * TT F i x ^ 2 = ∫ (x : Fin 8 → Space), (molecule 8 4 nuclei).potential x * F x ^ 2
      · symm; rw [← integral_relabel (Equiv.swap i 7)]; /-> ⊢ ∫ (x : Config 8), (molecule 8 4 nuclei).potential (x ∘ ⇑(Equiv.swap i 7)) * F (x ∘ ⇑(Equiv.swap i 7)) ^ 2 = … -/ simp only [molecule_potential_comp,TT]
    --> n : ¬i = j  ⊢ form S8 (TT F i) (TT F j) = 0
    · refine integral_eq_zero_of_ae (.of_forall fun x => ?_)
      --> x : Config 8
      --> ⊢ (fun x => ∑ i_1, ∑ k, pd (unitOf i_1 k) (TT F i) x * pd (unitOf i_1 k) (TT F j) x / (2 * S8.mass i_1) + S8.potential x * (TT F i x * TT F j x)) x = 0 x
      rcases z i j n x with h|h <;> simp [image_eq_zero_of_notMem_tsupport h,pd,fderiv_of_notMem_tsupport ℝ h]
  generalize TT F = G at *
  --> G : Fin 8 → Config 8 → ℝ;  p : Pauli 4 fun x => ∑ k, ↑(sg k) * G k x;  T : ∀ (k : Fin 8), Test (G k)
  --> a : ∀ (i j : Fin 8), i ≠ j → tsupport (G i) ⊆ {x | ‖x j‖ + 1 ≤ ‖x i‖}
  --> z : ∀ (i j : Fin 8), i ≠ j → ∀ (x : Config 8), x ∉ tsupport (G i) ∨ x ∉ tsupport (G j)
  --> o : ∀ (i j : Fin 8), ∫ (x : Config 8), G i x * G j x = if i = j then ∫ (x : Config 8), F x ^ 2 else 0
  --> e : ∀ (i j : Fin 8), form S8 (G i) (G j) = if i = j then S8.energy F else 0
  have k := r8.le_groundEnergy_iff.1 le_rfl (fun x => ∑ k,(sg k:ℝ)*G k x) (by fun_prop) p
  --> k : S8.groundEnergy * ∫ (x : Fin 8 → Space), (∑ k, ↑(sg k) * G k x) ^ 2 ≤ S8.energy fun x => ∑ k, ↑(sg k) * G k x
  rw [← form_self,form_sum_sum r8.weight _ _ _ _ (fun i _ => (T i).trial) (fun i _ => (T i).trial)] at k
  --> k : … ≤ ∑ i, ∑ j, ↑(sg i) * form S8 (G i) (G j) * ↑(sg j)
  simp only [sq] at k
  --> k : S8.groundEnergy * ∫ (x : Fin 8 → Space), (∑ k, ↑(sg k) * G k x) * ∑ k, ↑(sg k) * G k x ≤ …
  rw [integral_sum_mul_sum _ _ _ _ (by intros; fun_prop)] at k
  --> k : S8.groundEnergy * ∑ i, ∑ j, (↑(sg i) * ∫ (x : Fin 8 → Space), G i x * G j x) * ↑(sg j) ≤ …
  simp [o,e,Fin.sum_univ_eight,sg] at k
  --> k : S8.groundEnergy * ((((∫ (x : Config 8), F x ^ 2) + ∫ (x : Config 8), F x ^ 2) + ∫ (x : Config 8), F x ^ 2) + ∫ (x : Config 8), F x ^ 2) ≤ S8.energy F + S8.energy F + S8.energy F + S8.energy F
  linarith
lemma bump : ∃ f : Space → ℝ,Test f ∧ 0<∫ y,f y^2 ∧ ∀ y,f y≠0 → 1≤‖y‖ := by
  obtain ⟨c,hc⟩ := exists_norm_eq Space (c:=3) (by norm_num)
  --> c : Space;  hc : ‖c‖ = 3
  let b : ContDiffBump c := ⟨1,2,by norm_num,by norm_num⟩
  have t : Test b := ⟨b.contDiff,b.hasCompactSupport⟩
  refine ⟨b,t,?_,fun y h => ?_⟩
  --> ⊢ 0 < ∫ (y : Space), ↑b y ^ 2
  · apply integral_pos_of_integrable_nonneg_nonzero (x:=c) (b.continuous.pow 2) (by simpa [sq,Pi.mul_def] using t.integrable_mul b.continuous) (fun y => sq_nonneg _)
    --> ⊢ (↑b ^ 2) c ≠ 0
    simp [b.one_of_mem_closedBall (Metric.mem_closedBall_self b.rIn_pos.le)]
  --> y : Space;  h : ↑b y ≠ 0
  · have : dist y c<2 := lt_of_not_ge fun k => h (b.zero_of_le_dist k)
    rw [dist_comm,dist_eq_norm] at this
    --> this : ‖c - y‖ < 2
    linarith [norm_sub_norm_le c y]
lemma lower : S8.groundEnergy≤S7.groundEnergy := …  -- left out, as it's proved elsewhere
end
theorem main : Facts → Claim (0.0) ∧ ¬Claim (96.468751) := by
  intro _
  --> a✝ : Facts
  have a := lower; have b := upper
  --> a : S8.groundEnergy ≤ S7.groundEnergy;  b : S7.groundEnergy - 96.46875 ≤ S8.groundEnergy
  unfold Claim quantity
  --> ⊢ 0.0 ≤ (molecule 7 4 nuclei).groundEnergy - (molecule 8 4 nuclei).groundEnergy ∧ ¬96.468751 ≤ (molecule 7 4 nuclei).groundEnergy - (molecule 8 4 nuclei).groundEnergy
  constructor <;> linarith
end
```
